# Pd³⁹⁺: beta decay: bounds proved in Lean

## Problem

I want rigorous lower and upper bounds on the probability that a sudden change of nuclear charge, as in beta decay, leaves the electrons unexcited in the palladium ion Pd³⁹⁺. The charge of the nucleus goes from 46 to 47, and nothing else changes. The probability is the squared overlap of the lowest states of total spin 3/2 before and after. The Hamiltonian is the nonrelativistic Coulomb one, with a fixed point nucleus.

## Result

The exact value is between 0.0 and 0.999990611.

## The claim in Lean 4

```lean
import Mathlib

open MeasureTheory

abbrev Space := EuclideanSpace ℝ (Fin 3)

/-- `N` quantum particles: their masses, their potential energy, and a condition on their wave function. -/
structure Particles (N : ℕ) where
  mass : Fin N → ℝ
  potential : (Fin N → Space) → ℝ
  Allowed : ((Fin N → Space) → ℝ) → Prop

def Particles.IsState {N : ℕ} (S : Particles N) (ψ : (Fin N → Space) → ℝ) : Prop :=
  ContDiff ℝ (⊤ : ℕ∞) ψ ∧ HasCompactSupport ψ ∧ S.Allowed ψ ∧ ∫ x, ψ x ^ 2 = 1

noncomputable def kinetic {N : ℕ} (mass : Fin N → ℝ) (ψ : (Fin N → Space) → ℝ)
    (x : Fin N → Space) : ℝ :=
  ∑ i, ∑ k, fderiv ℝ ψ x (Pi.single i (EuclideanSpace.single k 1)) ^ 2 / (2 * mass i)

noncomputable def Particles.energy {N : ℕ} (S : Particles N) (ψ : (Fin N → Space) → ℝ) : ℝ :=
  ∫ x, (kinetic S.mass ψ x + S.potential x * ψ x ^ 2)

noncomputable def Particles.groundEnergy {N : ℕ} (S : Particles N) : ℝ :=
  sInf (S.energy '' {ψ | S.IsState ψ})

/-- The Pauli principle for electrons, of which the first `up` have spin up and the rest spin down. -/
def Pauli {N : ℕ} (up : ℕ) (ψ : (Fin N → Space) → ℝ) : Prop :=
  ∀ i j : Fin N, i ≠ j → (i.val < up ↔ j.val < up) → ∀ x, ψ (x ∘ Equiv.swap i j) = -ψ x

/-- The Coulomb energy of electrons at `x`, among nuclei given as (charge, position). -/
noncomputable def coulomb {N : ℕ} (nuclei : List (ℝ × Space)) (x : Fin N → Space) : ℝ :=
  ∑ i, ((∑ j ∈ Finset.Iio i, 1 / ‖x i - x j‖) - (nuclei.map fun n => n.1 / ‖x i - n.2‖).sum)

/-- The Coulomb repulsion of the nuclei, with each pair counted once. -/
noncomputable def nuclearRepulsion : List (ℝ × Space) → ℝ
  | [] => 0
  | n :: rest => (rest.map fun m => n.1 * m.1 / ‖n.2 - m.2‖).sum + nuclearRepulsion rest

/-- `N` electrons, `up` of them with spin up, among fixed nuclei. -/
noncomputable def molecule (N up : ℕ) (nuclei : List (ℝ × Space)) : Particles N where
  mass _ := 1
  potential x := coulomb nuclei x + nuclearRepulsion nuclei
  Allowed := Pauli up

/-- The same particles, with a further condition on their wave function. -/
def Particles.restrict {N : ℕ} (S : Particles N) (P : ((Fin N → Space) → ℝ) → Prop) : Particles N :=
  { S with Allowed := fun ψ => S.Allowed ψ ∧ P ψ }

/-- The same particles, with `V` added to their potential energy. -/
def Particles.perturb {N : ℕ} (S : Particles N) (V : (Fin N → Space) → ℝ) : Particles N :=
  { S with potential := fun x => S.potential x + V x }

/-- The energy levels, by the min-max principle. They are counted from 0, with multiplicity. -/
noncomputable def Particles.level {N : ℕ} (S : Particles N) (k : ℕ) : ℝ :=
  sInf {E | ∃ ψ : Fin (k + 1) → (Fin N → Space) → ℝ, ∀ c : Fin (k + 1) → ℝ, ∑ a, c a ^ 2 = 1 →
    S.IsState (∑ a, c a • ψ a) ∧ S.energy (∑ a, c a • ψ a) ≤ E}

noncomputable def mean {N : ℕ} (f ψ : (Fin N → Space) → ℝ) : ℝ :=
  ∫ x, f x * ψ x ^ 2

/-- The value of `A` in the ground state, or its least value if there are several: the lower limit of
`A ψ` as the energy of `ψ` tends to the lowest. -/
noncomputable def Particles.groundValue {N : ℕ} (S : Particles N) (A : ((Fin N → Space) → ℝ) → ℝ) : ℝ :=
  sSup {a | ∃ ε > 0, ∀ ψ, S.IsState ψ → S.energy ψ ≤ S.groundEnergy + ε → a ≤ A ψ}

/-- Fock's condition that the spin can't be raised. With `Pauli up`, it makes the total spin exactly `up - N / 2`. -/
def PureSpin {N : ℕ} (up : ℕ) (ψ : (Fin N → Space) → ℝ) : Prop :=
  ∀ j : Fin N, up ≤ j.val → ∀ x, ψ x = ∑ i : Fin N with i.val < up, ψ (x ∘ Equiv.swap i j)

/-- The value of `A` between the lowest states of `S` and `T`: the lower limit of `A ψ φ` as the
energies of `ψ` and `φ` tend to the lowest. -/
noncomputable def transitionValue {N M : ℕ} (S : Particles N) (T : Particles M)
    (A : ((Fin N → Space) → ℝ) → ((Fin M → Space) → ℝ) → ℝ) : ℝ :=
  sSup {a | ∃ ε > 0, ∀ ψ φ, S.IsState ψ → T.IsState φ →
    S.energy ψ ≤ S.groundEnergy + ε → T.energy φ ≤ T.groundEnergy + ε → a ≤ A ψ φ}

noncomputable def nuclei : List (ℝ × Space) :=
  [(46, !₂[0, 0, 0])]

noncomputable def decayed : List (ℝ × Space) :=
  [(47, !₂[0, 0, 0])]

noncomputable def before : Particles 7 :=
  (molecule 7 5 nuclei).restrict fun ψ =>
    PureSpin 5 ψ

noncomputable def after : Particles 7 :=
  (molecule 7 5 decayed).restrict fun ψ =>
    PureSpin 5 ψ

noncomputable def quantity : ℝ :=
  transitionValue before after fun ψ φ =>
    (∫ x, φ x * ψ x) ^ 2

def Claim (bound : ℝ) : Prop :=
  bound ≤ quantity
```

## Numerical facts

These assertions were checked in ball arithmetic. The proof assumes them, as the proposition `Facts` about exact real numbers, with their definitions in the namespace `Numerics`. A body of `...` stands for an array in the certificate.

```python
# Left out here: 62 repetitive lines, which define qm_gauss_derivative, qm_gauss_coefficient, qm_boys_down, qm_hermite_coulomb, qm_expansion, qm_product, qm_overlap, qm_slopes, qm_triple.

def ex(i: Nat) -> Real:
    return real(590) if i%5==0 else real(22) if i==4 else real(82)
def an(i: Nat, k: Nat) -> Nat:
    return 1 if i%5==k+1 or (i==4 and k<2) else 0
def sp(i: Nat, j: Nat) -> Real:
    return real(1) if i//5==j//5 else real(0)
def ov(i: Nat, j: Nat) -> Real:
    return prod(qm_overlap(ex(i),0,an(i,k),ex(j),0,an(j,k)) for k in range(3))
def ki(i: Nat, k: Nat) -> Real:
    return prod(qm_slopes(ex(i),0,an(i,j),ex(i),0,an(i,j)) if j==k else qm_overlap(ex(i),0,an(i,j),ex(i),0,an(i,j)) for j in range(3))
def nu(i: Nat) -> Real:
    return 2*pi/(ex(i)+ex(i))*sum(qm_product(ex(i),0,an(i,0),ex(i),0,an(i,0),t0)*(sum(qm_product(ex(i),0,an(i,1),ex(i),0,an(i,1),t1)*(sum(qm_product(ex(i),0,an(i,2),ex(i),0,an(i,2),t2)*(qm_hermite_coulomb(ex(i)+ex(i),t0,t1,t2,0,0,0)) for t2 in range(an(i,2)+an(i,2)+1))) for t1 in range(an(i,1)+an(i,1)+1))) for t0 in range(an(i,0)+an(i,0)+1))
def rp(i: Nat, j: Nat, k: Nat, l: Nat) -> Real:
    p=ex(i)+ex(j)
    q=ex(k)+ex(l)
    return 2*pi**2*sqrt(pi/(p+q))/(p*q)*sum(qm_product(ex(i),0,an(i,0),ex(j),0,an(j,0),t0)*(sum(qm_product(ex(i),0,an(i,1),ex(j),0,an(j,1),t1)*(sum(qm_product(ex(i),0,an(i,2),ex(j),0,an(j,2),t2)*(sum(qm_product(ex(k),0,an(k,0),ex(l),0,an(l,0),s0)*(sum(qm_product(ex(k),0,an(k,1),ex(l),0,an(l,1),s1)*(sum(qm_product(ex(k),0,an(k,2),ex(l),0,an(l,2),s2)*((-1)**(s0+s1+s2)*qm_hermite_coulomb(p*q/(p+q),t0+s0,t1+s1,t2+s2,0,0,0)) for s2 in range(an(k,2)+an(l,2)+1))) for s1 in range(an(k,1)+an(l,1)+1))) for s0 in range(an(k,0)+an(l,0)+1))) for t2 in range(an(i,2)+an(j,2)+1))) for t1 in range(an(i,1)+an(j,1)+1))) for t0 in range(an(i,0)+an(j,0)+1))
def iv(i: Nat, j: Nat) -> Real:
    return 1/ov(i,i) if i==j else 0
assert all(0<ex(i) and 0<ov(i,i) for i in range(7))
assert all(i==j or sp(i,j)*ov(i,j)==0 for i in range(7) for j in range(7))
assert show(sum((sum(ki(i,k)/2 for k in range(3))-46*nu(i))/ov(i,i) for i in range(7))+sum(sp(i,k)*sp(j,l)*rp(i,k,j,l)*(iv(k,i)*iv(l,j)-iv(k,j)*iv(l,i)) for i in range(7) for k in range(7) for j in range(7) for l in range(7))/2) < -2430
```

The calls to `show` printed:

```text
[-2685.152850248168846471145 +/- 3.64e-22]
```

## Proof

Comments that start with `-->` or `/->` are Lean's own output: what is new in the first goal and its hypotheses before the next tactic, apart from very long entries. In them, … is a subterm that hasn't changed since that goal or hypothesis was last shown.

```lean
-- Left out here: 982 repetitive declarations (Config, unit, unitOf, …, trial_internal).
section
open QM
lemma blk (u : ℕ → Orbital) (x : Config 7) : slater 5 (fun i : Fin 7 => u i) x =
 (Matrix.of fun i k : Fin 5 => u k (x (![0,1,2,3,4] i))).det * (u 5 (x 5)*u 6 (x 6)-u 6 (x 5)*u 5 (x 6)) / √(Slater.count 7 5) := by
  unfold slater
  --> ⊢ (Matrix.of fun i k => sameSpin 5 i k * (fun i => u ↑i) k (x i)).det / √(Slater.count 7 5) = …
  congr 1
  --> ⊢ (Matrix.of fun i k => sameSpin 5 i k * (fun i => u ↑i) k (x i)).det = (Matrix.of fun i k => u (↑k) (x (![0, 1, 2, 3, 4] i))).det * (u 5 (x 5) * u 6 (x 6) - u 6 (x 5) * u 5 (x 6))
  rw [← Matrix.det_fin_two_of, ← Matrix.det_fromBlocks_zero₂₁ _ 0, ← Matrix.det_submatrix_equiv_self (finSumFinEquiv (m:=5) (n:=2))]
  --> ⊢ (….submatrix ⇑finSumFinEquiv ⇑finSumFinEquiv).det = (Matrix.fromBlocks … 0 0 !![u 5 (x 5), u 6 (x 5); u 5 (x 6), u 6 (x 6)]).det
  congr 1
  --> ⊢ … ⇑finSumFinEquiv ⇑finSumFinEquiv = Matrix.fromBlocks … 0 0 …
  ext (i|i) (j|j) <;> fin_cases i <;> fin_cases j <;> simp [sameSpin,finSumFinEquiv] <;> rfl
set_option maxHeartbeats 4000000 in
lemma pur (u : ℕ → Orbital) (a : u 5=u 0) (b : u 6=u 1) : PureSpin 5 (slater 5 fun i : Fin 7 => u i) := by
  intro j hj x
  --> j : Fin 7;  hj : 5 ≤ ↑j;  x : Fin 7 → Space
  --> ⊢ slater 5 (fun i => u ↑i) x = ∑ i with ↑i < 5, slater 5 (fun i => u ↑i) (x ∘ ⇑(Equiv.swap i j))
  have : j=5 ∨ j=6 := by omega
  simp only [Finset.sum_filter, Fin.sum_univ_seven, blk, a, b]
  generalize √(Slater.count 7 5) = c
  --> c : ℝ  ⊢ (long)
  rcases this with rfl|rfl <;>
  · simp [Matrix.det_succ_row_zero, Fin.sum_univ_succ, Fin.succAbove, Equiv.swap_apply_def]
    ring
end

-- Module Tr
def Tr.Facts : Prop :=
  (∀ «i» : ℕ, «i» < (7 : ℕ) → (((0 : ℝ) < (Numerics.«ex» «i»)) ∧ ((0 : ℝ) < (Numerics.«ov» «i» «i»)))) ∧
  (∀ «i» : ℕ, «i» < (7 : ℕ) → (∀ «j» : ℕ, «j» < (7 : ℕ) → ((«i» = «j») ∨ (((Numerics.«sp» «i» «j») * (Numerics.«ov» «i» «j»)) = (0 : ℝ))))) ∧
  ((((∑ «i» ∈ Finset.range (7 : ℕ), (((∑ «k» ∈ Finset.range (3 : ℕ), ((Numerics.«ki» «i» «k») / (2 : ℝ))) - ((46 : ℝ) * (Numerics.«nu» «i»))) / (Numerics.«ov» «i» «i»))) + ((∑ «i» ∈ Finset.range (7 : ℕ), (∑ «k» ∈ Finset.range (7 : ℕ), (∑ «j» ∈ Finset.range (7 : ℕ), (∑ «l» ∈ Finset.range (7 : ℕ), ((((Numerics.«sp» «i» «k») * (Numerics.«sp» «j» «l»)) * (Numerics.«rp» «i» «k» «j» «l»)) * (((Numerics.«iv» «k» «i») * (Numerics.«iv» «l» «j»)) - ((Numerics.«iv» «k» «j») * (Numerics.«iv» «l» «i»)))))))) / (2 : ℝ)))) < (-(2430 : ℝ))) ∧
  True
section
open QM Numerics
noncomputable def orb (i : ℕ) : Orbital := gto (ex i) 0 fun k => an i k
lemma tri (h : Tr.Facts) : ∃ f, Admits before.Allowed f ∧ 0 < ∫ x, f x^2 ∧ before.energy f ≤ -2430 * ∫ x, f x^2 := by
  obtain ⟨h1,h2,h3,-⟩ := h
  --> h1 : ∀ i < 7, 0 < ex i ∧ 0 < ov i i;  h2 : ∀ i < 7, ∀ j < 7, i = j ∨ sp i j * ov i j = 0
  --> h3 : ∑ i ∈ Finset.range 7, (∑ k ∈ Finset.range 3, ki i k / 2 - 46 * nu i) / ov i i + (∑ i ∈ Finset.range 7, ∑ k ∈ Finset.range 7, ∑ j ∈ Finset.range 7, ∑ l ∈ Finset.range 7, sp i k * sp j l * rp i k j l * (iv k i * iv l j - iv k j * iv l i)) / 2 < -2430
  have p (i : Fin 7) := h1 i (by simp)
  --> p : ∀ (i : Fin 7), 0 < ex ↑i ∧ 0 < ov ↑i ↑i
  have pp (i j : Fin 7) := add_pos (p i).1 (p j).1
  --> pp : ∀ (i j : Fin 7), 0 < ex ↑i + ex ↑j
  have t (i : Fin 7) : Trial (orb i) := by
    have := (p i).1
    --> this : 0 < ex ↑i
    unfold orb; /-> ⊢ Trial (gto (ex ↑i) 0 fun k => an ↑i ↑k) -/ fun_prop (disch := assumption)
  have ss (i j : Fin 7) : sameSpin 5 i j = sp i j := by
    have : (i.val<5 ↔ j.val<5) ↔ i.val/5=j.val/5 := by omega
    simp only [sameSpin,sp,this] <;> simp
  let s := Matrix.diagonal fun i : Fin 7 => ov i i
  have hs (i j : Fin 7) : s i j = sameSpin 5 i j * ∫ y, orb i y*orb j y := by
    have : ∫ y, orb i y*orb j y = ov i j := by simp [orb,gto_overlap (pp i j),ov,Finset.prod_range]
    rw [this]
    --> ⊢ s i j = sameSpin 5 i j * ov ↑i ↑j
    by_cases e : i=j
    --> e : i = j
    · simp [s,e,sameSpin]
    --> e : ¬i = j
    · rw [ss,(h2 i (by simp) j (by simp)).resolve_left (by omega)]; /-> ⊢ s i j = 0 -/ simp [s,e]
  have ht : s * Matrix.of (fun i j : Fin 7 => iv i j) = 1 := by
    ext i j
    --> i j : Fin 7  ⊢ (s * Matrix.of fun i j => iv ↑i ↑j) i j = 1 i j
    simp [s,iv,Matrix.one_apply,Fin.val_inj,(p i).2.ne']
  have n := elements_overlap.lowdin_inverse t t hs ht
  simp [← sq] at n
  --> n : ∫ (x : Config 7), slater 5 (fun i => orb ↑i) x ^ 2 = s.det
  have d : 0<s.det := by rw [Matrix.det_diagonal]; /-> ⊢ 0 < ∏ i, ov ↑i ↑i -/ exact Finset.prod_pos fun i _ => (p i).2
  have e := (elements_molecule 7 5 nuclei).lowdin_inverse t t hs ht
  have c (a b : ℝ) : productCentre a 0 b 0=0 := by ext k; /-> k : Fin 3  ⊢ (productCentre a 0 b 0).ofLp k = WithLp.ofLp 0 k -/ simp [productCentre]
  have r (i j k l : Fin 7) : ∫ y, ∫ z, (orb i*orb j) y*(orb k*orb l) z/‖y-z‖ = rp i j k l := by
    simp only [Pi.mul_apply,orb]
    --> ⊢ ∫ (y : Space) (z : Space), gto (ex ↑i) 0 (fun k => an ↑i ↑k) y * gto (ex ↑j) 0 (fun k => an ↑j ↑k) y * (gto (ex ↑k) 0 (fun k_1 => an ↑k ↑k_1) z * gto (ex ↑l) 0 (fun k => an ↑l ↑k) z) / ‖y - z‖ = rp ↑i ↑j ↑k ↑l
    rw [gto_repulsion (pp i j) (pp k l)]
    simp only [c,sub_self,hermiteCoulomb_eq]; rfl
  have o (i : Fin 7) : form₁ (fun y => -(nuclei.map fun n => n.1/‖y-n.2‖).sum) (orb i) (orb i) = ∑ k : Fin 3, ki i k/2-46*nu i := by
    have z : (!₂[0,0,0]:Space)=0 := by ext k; /-> k : Fin 3  ⊢ !₂[0, 0, 0].ofLp k = WithLp.ofLp 0 k -/ fin_cases k <;> rfl
    have : (fun y : Space => -(nuclei.map fun n => n.1/‖y-n.2‖).sum) = fun y => -46*(1/‖y-0‖) := by simp [nuclei,z,div_eq_mul_inv]
    rw [this,form₁_eq (by fun_prop) (t i) (t i)]
    --> ⊢ ∑ k, (∫ (x : Space), pd (unit k) (orb ↑i) x * pd (unit k) (orb ↑i) x) / 2 + ∫ (x : Space), -46 * (1 / ‖x - 0‖) * (orb (↑i) x * orb (↑i) x) = ∑ k, ki ↑i ↑k / 2 - 46 * nu ↑i
    have : ∫ y, 1/‖y-0‖*(orb i y*orb i y)=nu i := by
      unfold orb
      --> ⊢ ∫ (y : Space), 1 / ‖y - 0‖ * (gto (ex ↑i) 0 (fun k => an ↑i ↑k) y * gto (ex ↑i) 0 (fun k => an ↑i ↑k) y) = nu ↑i
      rw [gto_coulomb (pp i i)]
      --> ⊢ (2 * Real.pi / (ex ↑i + ex ↑i) * hermiteSum (ex ↑i) 0 (fun k => an ↑i ↑k) (ex ↑i) 0 (fun k => an ↑i ↑k) fun t => hermiteCoulomb 0 (ex ↑i + ex ↑i) t (productCentre (ex ↑i) 0 (ex ↑i) 0 - 0)) = nu ↑i
      simp only [c,sub_self,hermiteCoulomb_eq]; /-> ⊢ (2 * Real.pi / (ex ↑i + ex ↑i) * hermiteSum (ex ↑i) 0 (fun k => an ↑i ↑k) (ex ↑i) 0 (fun k => an ↑i ↑k) fun t => qm_hermite_coulomb (ex ↑i + ex ↑i) (t 0) (t 1) (t 2) (WithLp.ofLp 0 0) (WithLp.ofLp 0 1) (WithLp.ofLp 0 2)) = nu ↑i -/ rfl
    simp only [mul_assoc,integral_const_mul,this]
    --> ⊢ … + -46 * nu ↑i = ∑ k, ki ↑i ↑k / 2 - 46 * nu ↑i
    simp [orb,gto_slopes (pp i i),ki,Finset.prod_range,Fin.val_inj,sub_eq_add_neg]
  refine ⟨slater 5 fun i : Fin 7 => orb i, ((smoothable_pauli 5).and (smoothable_spin 5)).admits (trial_slater t) ⟨pauli_slater _,pur orb (by unfold orb; congr 1 <;> (ext k; fin_cases k <;> rfl)) (by unfold orb; congr 1 <;> (ext k; fin_cases k <;> rfl))⟩, n ▸ d, ?_⟩
  --> ⊢ before.energy (slater 5 fun i => orb ↑i) ≤ -2430 * ∫ (x : Config 7), slater 5 (fun i => orb ↑i) x ^ 2
  rw [form_self] at e
  refine e.le.trans ?_
  rw [n,mul_comm]
  refine mul_le_mul_of_nonneg_right (le_trans (le_of_eq ?_) h3.le) d.le
  simp only [Finset.sum_range,r,Matrix.of_apply,← ss]
  rw [show nuclearRepulsion nuclei=0 by simp [nuclei,nuclearRepulsion],zero_add,add_left_inj]
  --> ⊢ ∑ i, ∑ k, sameSpin 5 i k * form₁ (fun y => -(List.map (fun n => n.1 / ‖y - n.2‖) nuclei).sum) (orb ↑i) (orb ↑k) * iv ↑k ↑i = ∑ i, (∑ i_1, ki ↑i ↑i_1 / 2 - 46 * nu ↑i) / ov ↑i ↑i
  refine Finset.sum_congr rfl fun i _ => ?_
  --> i : Fin 7;  x✝ : i ∈ Finset.univ
  --> ⊢ ∑ k, sameSpin 5 i k * form₁ (fun y => -(List.map (fun n => n.1 / ‖y - n.2‖) nuclei).sum) (orb ↑i) (orb ↑k) * iv ↑k ↑i = (∑ i_1, ki ↑i ↑i_1 / 2 - 46 * nu ↑i) / ov ↑i ↑i
  rw [Finset.sum_eq_single i (by intro b _ hb; simp [iv,Fin.val_inj,hb]) (by simp),o]
  --> ⊢ sameSpin 5 i i * (∑ k, ki ↑i ↑k / 2 - 46 * nu ↑i) * iv ↑i ↑i = (∑ i_1, ki ↑i ↑i_1 / 2 - 46 * nu ↑i) / ov ↑i ↑i
  simp [iv,sameSpin,div_eq_mul_inv]
end

-- Module Main
theorem Facts.Tr (h : _root_.Facts) : Tr.Facts :=
  ⟨h.1, h.2.1, h.2.2.1, trivial⟩
section
open QM
noncomputable def sy (Z : ℝ) := (molecule 7 5 [(Z,0)]).restrict (PureSpin 5)
noncomputable def kT (f : Config 7 → ℝ) := ∑ i, (∫ x, gradSqOf i f x)/2
noncomputable def kW (f : Config 7 → ℝ) := ∑ i, ∫ x : Config 7, 1/‖x i-0‖*f x^2
noncomputable def kV (f : Config 7 → ℝ) := ∑ i, ∑ j ∈ Finset.Iio i, ∫ x : Config 7, 1/‖x i-x j‖*f x^2
lemma st (Y Z) {f} (h : (sy Y).IsState f) : (sy Z).IsState f := h
lemma ad (Y Z) {f} (h : Admits (sy Y).Allowed f) : Admits (sy Z).Allowed f := h
lemma pot (Z x) : (sy Z).potential x = ∑ i, (∑ j ∈ Finset.Iio i, 1/‖x i-x j‖-Z*(1/‖x i-0‖)) := by
  simp [sy,Particles.restrict,molecule,coulomb,nuclearRepulsion,div_eq_mul_inv]
lemma en (Z) {f} (h : Test f) : (sy Z).energy f = kT f+(kV f-Z*kW f) := by
  have := h.trial
  --> this : Trial f
  rw [energy_eq (S:=sy Z) (regular_molecule 7 5 _).weight h.trial]
  --> ⊢ ∑ i, (∫ (x : Config 7), gradSqOf i f x) / (2 * (sy Z).mass i) + ∫ (x : Fin 7 → Space), (sy Z).potential x * f x ^ 2 = kT f + (kV f - Z * kW f)
  congr 1
  --> ⊢ ∑ i, (∫ (x : Config 7), gradSqOf i f x) / (2 * (sy Z).mass i) = kT f
  · simp [kT,sy,Particles.restrict,molecule]
  --> ⊢ ∫ (x : Fin 7 → Space), (sy Z).potential x * f x ^ 2 = kV f - Z * kW f
  simp only [pot,Finset.sum_mul,sub_mul,mul_assoc]
  --> ⊢ ∫ (x : Fin 7 → Space), ∑ x_1, (∑ i < x_1, 1 / ‖x x_1 - x i‖ * f x ^ 2 - Z * (1 / ‖x x_1 - 0‖ * f x ^ 2)) = kV f - Z * kW f
  simp (disch := fun_prop) only [integral_finsetSum,integral_sub,integral_const_mul]
  --> ⊢ ∑ x, ((∑ i < x, ∫ (a : Fin 7 → Space), 1 / ‖a x - a i‖ * f a ^ 2) - Z * ∫ (a : Fin 7 → Space), 1 / ‖a x - 0‖ * f a ^ 2) = kV f - Z * kW f
  simp only [kV,kW,Finset.sum_sub_distrib,Finset.mul_sum]
lemma sca {Z f} (r : Regular (sy Z)) (h : (sy Z).IsState f) (t : ℝ) (ht : 0<t) : (sy Z).groundEnergy ≤ t^2*kT f+t*(kV f-Z*kW f) := by
  have S := fun g : Config 7 → ℝ => similarity (Q:=LinearIsometryEquiv.refl ℝ Space) (a:=0) ht g
  simp only [LinearIsometryEquiv.coe_refl,id,add_zero] at S
  --> S : ∀ (g : Config 7 → ℝ), (∫ (x : Config 7), g fun i => t • x i) = (∫ (x : Config 7), g x) / t ^ (7 * 3) ∧ (Test g → Test fun x => g fun i => t • x i) ∧ ∀ (j : Fin 7) (x : Config 7), gradSqOf j (fun x => g fun i => t • x i) x = t ^ 2 * gradSqOf j g fun i => t • x i
  let g := fun x : Config 7 => f fun i => t • x i
  have tg : Test g := (S f).2.1 ⟨h.1,h.2.1⟩
  have e := r.le_groundEnergy_iff.1 le_rfl g tg ⟨fun i j a b x => h.2.2.1.1 i j a b (fun i => t • x i),fun j a x => h.2.2.1.2 j a (fun i => t • x i)⟩
  --> e : (sy Z).groundEnergy * ∫ (x : Fin 7 → Space), g x ^ 2 ≤ (sy Z).energy g
  have n : ∫ x, g x^2 = _ := (S fun x => f x^2).1
  --> n : ∫ (x : Config 7), g x ^ 2 = (∫ (x : Config 7), f x ^ 2) / t ^ (7 * 3)
  have k (i) : ∫ x, gradSqOf i g x = t^2*((∫ x, gradSqOf i f x)/t^21) := by
    simp only [g,(S f).2.2,integral_const_mul]; /-> ⊢ (t ^ 2 * ∫ (a : Config 7), gradSqOf i f fun i => t • a i) = … -/ rw [(S (gradSqOf i f)).1]
  have w (L : Config 7 → Space) (l : ∀ x : Config 7, L (fun i => t • x i)=t • L x) : ∫ x, 1/‖L x‖*g x^2 = t/t^21*∫ x, 1/‖L x‖*f x^2 := by
    rw [div_mul_eq_mul_div,mul_div_assoc,← (S _).1,← integral_const_mul]
    --> ⊢ … = ∫ (a : Config 7), t * (1 / ‖L fun i => t • a i‖ * (f fun i => t • a i) ^ 2)
    congr 1; ext x
    --> x : Config 7  ⊢ 1 / ‖L x‖ * g x ^ 2 = t * (1 / ‖L fun i => t • x i‖ * (f fun i => t • x i) ^ 2)
    simp only [l,norm_smul,Real.norm_of_nonneg ht.le,g]; /-> ⊢ 1 / ‖L x‖ * (f fun i => t • x i) ^ 2 = t * (1 / (t * ‖L x‖) * (f fun i => t • x i) ^ 2) -/ field_simp
  have a : kW g=t/t^21*kW f := by
    simp only [kW,Finset.mul_sum]
    --> ⊢ ∑ i, ∫ (x : Config 7), 1 / ‖x i - 0‖ * g x ^ 2 = ∑ i, t / t ^ 21 * ∫ (x : Config 7), 1 / ‖x i - 0‖ * f x ^ 2
    exact Finset.sum_congr rfl fun i _ => w _ (by simp)
  have b : kV g=t/t^21*kV f := by
    simp only [kV,Finset.mul_sum]
    --> ⊢ ∑ i, ∑ j < i, ∫ (x : Config 7), 1 / ‖x i - x j‖ * g x ^ 2 = ∑ x, ∑ i < x, t / t ^ 21 * ∫ (x_1 : Config 7), 1 / ‖x_1 x - x_1 i‖ * f x_1 ^ 2
    exact Finset.sum_congr rfl fun i _ => Finset.sum_congr rfl fun j _ => w _ (by simp [smul_sub])
  rw [n,h.2.2.2,en Z tg,a,b] at e
  --> e : (sy Z).groundEnergy * (1 / t ^ (7 * 3)) ≤ kT g + (t / t ^ 21 * kV f - Z * (t / t ^ 21 * kW f))
  refine le_of_mul_le_mul_right (e.trans (le_of_eq ?_)) (by positivity)
  --> ⊢ kT g + (t / t ^ 21 * kV f - Z * (t / t ^ 21 * kW f)) = (t ^ 2 * kT f + t * (kV f - Z * kW f)) * (1 / t ^ (7 * 3))
  simp only [kT,k,Fin.sum_univ_seven]; ring
lemma dif {f g} (hf : (sy 46).IsState f) (hg : (sy 47).IsState g) (s : ℝ) (hs : s=1 ∨ s= -1) : kW g-kW f ≤ 16/68000*(kT f+kT g)+238000*(1-s*∫ x, g x*f x) := by
  have a : Test f := ⟨hf.1,hf.2.1⟩
  have b : Test g := ⟨hg.1,hg.2.1⟩
  have a' := a.trial
  --> a' : Trial f
  have b' := b.trial
  --> b' : Trial g
  have k (i : Fin 7) : (∫ x : Config 7, 1/‖x i-0‖*g x^2)-(∫ x : Config 7, 1/‖x i-0‖*f x^2) ≤ 8/68000*((∫ x, gradSqOf i f x)+∫ x, gradSqOf i g x)+34000*(1-s*∫ x, g x*f x) := by
    have : ∫ x : Config 7, (1/‖x i-0‖*g x^2-1/‖x i-0‖*f x^2) ≤ ∫ x : Config 7, (2/68000*(1/‖x i-0‖^2*f x^2+1/‖x i-0‖^2*g x^2)+17000*(f x^2+g x^2-2*s*(g x*f x))) := by
      refine integral_mono (by fun_prop) (by fun_prop) fun x => ?_
      --> x : Config 7
      --> ⊢ 1 / ‖x i - 0‖ * g x ^ 2 - 1 / ‖x i - 0‖ * f x ^ 2 ≤ 2 / 68000 * (1 / ‖x i - 0‖ ^ 2 * f x ^ 2 + 1 / ‖x i - 0‖ ^ 2 * g x ^ 2) + 17000 * (f x ^ 2 + g x ^ 2 - 2 * s * (g x * f x))
      simp only [← one_div_pow]
      --> ⊢ … ≤ 2 / 68000 * ((1 / ‖x i - 0‖) ^ 2 * f x ^ 2 + (1 / ‖x i - 0‖) ^ 2 * g x ^ 2) + …
      generalize 1/‖x i-0‖=w
      --> w : ℝ  ⊢ w * g x ^ 2 - w * f x ^ 2 ≤ 2 / 68000 * (w ^ 2 * f x ^ 2 + w ^ 2 * g x ^ 2) + …
      have := sq_nonneg (w*(g x+s*f x)-34000*(g x-s*f x))
      --> this : 0 ≤ (w * (g x + s * f x) - 34000 * (g x - s * f x)) ^ 2
      have := sq_nonneg (w*(g x-s*f x))
      --> this : 0 ≤ (w * (g x - s * f x)) ^ 2
      rcases hs with rfl|rfl <;> linarith
    simp (disch := fun_prop) only [integral_add,integral_sub,integral_const_mul,hf.2.2.2,hg.2.2.2] at this
    --> this : (∫ (a : Config 7), 1 / ‖a i - 0‖ * g a ^ 2) - ∫ (a : Config 7), 1 / ‖a i - 0‖ * f a ^ 2 ≤ 2 / 68000 * ((∫ (a : Config 7), 1 / ‖a i - 0‖ ^ 2 * f a ^ 2) + ∫ (a : Config 7), 1 / ‖a i - 0‖ ^ 2 * g a ^ 2) + 17000 * (1 + 1 - 2 * s * ∫ (a : Config 7), g a * f a)
    linarith [hardy_nucleus a i 0,hardy_nucleus b i 0]
  simp only [kW,kT,Fin.sum_univ_seven]
  linarith [k 0,k 1,k 2,k 3,k 4,k 5,k 6]
lemma near {S : Particles 7} (r : Regular S) {e : ℝ} (h : 0<e) : ∃ f, S.IsState f ∧ S.energy f ≤ S.groundEnergy+e := by
  by_contra! c
  --> c : ∀ (f : (Fin 7 → Space) → ℝ), S.IsState f → S.groundEnergy + e < S.energy f  ⊢ False
  linarith [r.le_groundEnergy_iff_states.2 fun f a => (c f a).le]
lemma fin (h : Tr.Facts) : quantity ≤ 0.99999061 := by
  obtain ⟨u,u1,u2,u3⟩ := tri h
  --> u : Config 7 → ℝ;  u1 : Admits before.Allowed u;  u2 : 0 < ∫ (x : Config 7), u x ^ 2
  --> u3 : before.energy u ≤ -2430 * ∫ (x : Config 7), u x ^ 2
  have z : (!₂[0,0,0]:Space)=0 := by ext k; fin_cases k <;> rfl
  have b : before=sy 46 := by simp only [before,sy,nuclei,z]
  have a : after=sy 47 := by simp only [after,sy,decayed,z]
  rw [b] at u1 u3
  --> u1 : Admits (sy 46).Allowed u;  u3 : (sy 46).energy u ≤ -2430 * ∫ (x : Config 7), u x ^ 2
  have r (Z) : Regular (sy Z) := (regular_molecule 7 5 _).restrict (φ:=u) (ad 46 Z u1) u2 (by
    --> Z : ℝ
    --> ⊢ ∀ (t : ℝ) (f g : Config 7 → ℝ), Test f → Test g → PureSpin 5 f → PureSpin 5 g → PureSpin 5 fun x => t * f x + g x
    intro t f g _ _ p q j hj x
    --> t : ℝ;  f g : Config 7 → ℝ;  a✝¹ : Test f;  a✝ : Test g;  p : PureSpin 5 f;  q : PureSpin 5 g
    --> j : Fin 7;  hj : 5 ≤ ↑j;  x : Fin 7 → Space
    --> ⊢ (fun x => t * f x + g x) x = ∑ i with ↑i < 5, (fun x => t * f x + g x) (x ∘ ⇑(Equiv.swap i j))
    simp only [Finset.sum_add_distrib,← Finset.mul_sum,← p j hj x,← q j hj x])
  skip
  have E := (r 46).groundEnergy_le u1 u2 u3
  --> E : (sy 46).groundEnergy ≤ -2430
  refine Real.sSup_le ?_ (by norm_num)
  --> ⊢ ∀ x ∈ {a | ∃ ε > 0, ∀ (ψ φ : (Fin 7 → Space) → ℝ), before.IsState ψ → after.IsState φ → before.energy ψ ≤ before.groundEnergy + ε → after.energy φ ≤ after.groundEnergy + ε → a ≤ (fun ψ φ => (∫ (x : Fin 7 → Space), φ x * ψ x) ^ 2) ψ φ}, x ≤ 0.99999061
  rintro q ⟨e,he,H⟩
  --> q e : ℝ;  he : e > 0
  --> H : ∀ (ψ φ : (Fin 7 → Space) → ℝ), before.IsState ψ → after.IsState φ → before.energy ψ ≤ before.groundEnergy + e → after.energy φ ≤ after.groundEnergy + e → q ≤ (fun ψ φ => (∫ (x : Fin 7 → Space), φ x * ψ x) ^ 2) ψ φ
  --> ⊢ q ≤ 0.99999061
  rw [a,b] at H
  --> H : ∀ (ψ φ : (Fin 7 → Space) → ℝ), (sy 46).IsState ψ → (sy 47).IsState φ → (sy 46).energy ψ ≤ (sy 46).groundEnergy + e → (sy 47).energy φ ≤ (sy 47).groundEnergy + e → …
  have m : 0< min e 1e-12 := by positivity
  have m1 := min_le_left e 1e-12
  --> m1 : min e 1e-12 ≤ e
  have m2 := min_le_right e 1e-12
  --> m2 : min e 1e-12 ≤ 1e-12
  obtain ⟨f,hf,ef⟩ := near (r 46) m
  --> f : (Fin 7 → Space) → ℝ;  hf : (sy 46).IsState f
  --> ef : (sy 46).energy f ≤ (sy 46).groundEnergy + min e 1e-12
  obtain ⟨g,hg,eg⟩ := near (r 47) m
  --> g : (Fin 7 → Space) → ℝ;  hg : (sy 47).IsState g
  --> eg : (sy 47).energy g ≤ (sy 47).groundEnergy + min e 1e-12
  refine (H f g hf hg (by linarith) (by linarith)).trans ?_
  --> ⊢ (fun ψ φ => (∫ (x : Fin 7 → Space), φ x * ψ x) ^ 2) f g ≤ 0.99999061
  rw [en _ ⟨hf.1,hf.2.1⟩] at ef
  --> ef : kT f + (kV f - 46 * kW f) ≤ (sy 46).groundEnergy + min e 1e-12
  rw [en _ ⟨hg.1,hg.2.1⟩] at eg
  --> eg : kT g + (kV g - 47 * kW g) ≤ (sy 47).groundEnergy + min e 1e-12
  have v (f) : 0≤kV f := by unfold kV; /-> ⊢ 0 ≤ ∑ i, ∑ j < i, ∫ (x : Config 7), 1 / ‖x i - x j‖ * f x ^ 2 -/ positivity
  have k (s : ℝ) (hs : s=1 ∨ s= -1) : s*(∫ x, g x*f x) ≤ 0.9999953 := by
    linarith [dif (f:=f) (g:=g) hf hg s hs,v f,v g,
      sca (r 46) hf 1.000001 (by norm_num),sca (r 46) hf 0.999999 (by norm_num),
      sca (r 47) hg 1.000001 (by norm_num),sca (r 47) hg 0.999999 (by norm_num),
      sca (f:=f) (r 47) (st _ _ hf) (47/46) (by norm_num),sca (f:=g) (r 46) (st _ _ hg) (46/47) (by norm_num)]
  exact (sq_le_sq' (b:=(0.9999953:ℝ)) (by linarith [k (-1) (.inr rfl)]) (by linarith [k 1 (.inl rfl)])).trans (by norm_num)
theorem main : Facts → Claim (0.0) ∧ ¬Claim (0.999990611) := fun h => by
  --> ⊢ Claim 0.0 ∧ ¬Claim 0.999990611
  constructor
  --> ⊢ Claim 0.0
  · rw [Claim,show (0.0:ℝ)=0 by norm_num]
    --> ⊢ 0 ≤ quantity
    exact Real.sSup_nonneg' ⟨0,⟨1,one_pos,fun _ _ _ _ _ _ => sq_nonneg _⟩,le_rfl⟩
  --> ⊢ ¬Claim 0.999990611
  · unfold Claim; /-> ⊢ ¬0.999990611 ≤ quantity -/ linarith [fin h.Tr]
end
```
